# Two isomers of BeLiNH: bounds proved in Lean

## Problem

I want rigorous lower and upper bounds on the ground-state energy of BeLiNH at a geometry A minus that at a geometry B, in hartree. A is the radical BeLiNH (SMILES [Li][N][BeH]). B is the cluster BeLiNH. The Hamiltonian is the nonrelativistic Coulomb one, with fixed point nuclei, and each energy includes their repulsion. The Lean file below gives their positions in bohr. Each energy is the infimum over states of every spin.

## Result

The exact value is between -42.7506 and 44.0739.

## The claim in Lean 4

```lean
import Mathlib

open MeasureTheory

abbrev Space := EuclideanSpace ℝ (Fin 3)

/-- `N` quantum particles: their masses, their potential energy, and a condition on their wave function. -/
structure Particles (N : ℕ) where
  mass : Fin N → ℝ
  potential : (Fin N → Space) → ℝ
  Allowed : ((Fin N → Space) → ℝ) → Prop

def Particles.IsState {N : ℕ} (S : Particles N) (ψ : (Fin N → Space) → ℝ) : Prop :=
  ContDiff ℝ (⊤ : ℕ∞) ψ ∧ HasCompactSupport ψ ∧ S.Allowed ψ ∧ ∫ x, ψ x ^ 2 = 1

noncomputable def kinetic {N : ℕ} (mass : Fin N → ℝ) (ψ : (Fin N → Space) → ℝ)
    (x : Fin N → Space) : ℝ :=
  ∑ i, ∑ k, fderiv ℝ ψ x (Pi.single i (EuclideanSpace.single k 1)) ^ 2 / (2 * mass i)

noncomputable def Particles.energy {N : ℕ} (S : Particles N) (ψ : (Fin N → Space) → ℝ) : ℝ :=
  ∫ x, (kinetic S.mass ψ x + S.potential x * ψ x ^ 2)

noncomputable def Particles.groundEnergy {N : ℕ} (S : Particles N) : ℝ :=
  sInf (S.energy '' {ψ | S.IsState ψ})

/-- The Pauli principle for electrons, of which the first `up` have spin up and the rest spin down. -/
def Pauli {N : ℕ} (up : ℕ) (ψ : (Fin N → Space) → ℝ) : Prop :=
  ∀ i j : Fin N, i ≠ j → (i.val < up ↔ j.val < up) → ∀ x, ψ (x ∘ Equiv.swap i j) = -ψ x

/-- The Coulomb energy of electrons at `x`, among nuclei given as (charge, position). -/
noncomputable def coulomb {N : ℕ} (nuclei : List (ℝ × Space)) (x : Fin N → Space) : ℝ :=
  ∑ i, ((∑ j ∈ Finset.Iio i, 1 / ‖x i - x j‖) - (nuclei.map fun n => n.1 / ‖x i - n.2‖).sum)

/-- The Coulomb repulsion of the nuclei, with each pair counted once. -/
noncomputable def nuclearRepulsion : List (ℝ × Space) → ℝ
  | [] => 0
  | n :: rest => (rest.map fun m => n.1 * m.1 / ‖n.2 - m.2‖).sum + nuclearRepulsion rest

/-- `N` electrons, `up` of them with spin up, among fixed nuclei. -/
noncomputable def molecule (N up : ℕ) (nuclei : List (ℝ × Space)) : Particles N where
  mass _ := 1
  potential x := coulomb nuclei x + nuclearRepulsion nuclei
  Allowed := Pauli up

/-- The same particles, with a further condition on their wave function. -/
def Particles.restrict {N : ℕ} (S : Particles N) (P : ((Fin N → Space) → ℝ) → Prop) : Particles N :=
  { S with Allowed := fun ψ => S.Allowed ψ ∧ P ψ }

/-- The same particles, with `V` added to their potential energy. -/
def Particles.perturb {N : ℕ} (S : Particles N) (V : (Fin N → Space) → ℝ) : Particles N :=
  { S with potential := fun x => S.potential x + V x }

/-- The energy levels, by the min-max principle. They are counted from 0, with multiplicity. -/
noncomputable def Particles.level {N : ℕ} (S : Particles N) (k : ℕ) : ℝ :=
  sInf {E | ∃ ψ : Fin (k + 1) → (Fin N → Space) → ℝ, ∀ c : Fin (k + 1) → ℝ, ∑ a, c a ^ 2 = 1 →
    S.IsState (∑ a, c a • ψ a) ∧ S.energy (∑ a, c a • ψ a) ≤ E}

noncomputable def mean {N : ℕ} (f ψ : (Fin N → Space) → ℝ) : ℝ :=
  ∫ x, f x * ψ x ^ 2

/-- The value of `A` in the ground state, or its least value if there are several: the lower limit of
`A ψ` as the energy of `ψ` tends to the lowest. -/
noncomputable def Particles.groundValue {N : ℕ} (S : Particles N) (A : ((Fin N → Space) → ℝ) → ℝ) : ℝ :=
  sSup {a | ∃ ε > 0, ∀ ψ, S.IsState ψ → S.energy ψ ≤ S.groundEnergy + ε → a ≤ A ψ}

noncomputable def geometryA : List (ℝ × Space) :=
  [(3, !₂[0, 0, 3.789]), (7, !₂[0, 0, 0.453]), (4, !₂[0, 0, -2.402]),
   (1, !₂[0, 0, -4.929])]

noncomputable def geometryB : List (ℝ × Space) :=
  [(3, !₂[-2.988, -0.993, 0]), (7, !₂[-0.025, 0.618, 0]), (4, !₂[2.278, -0.973, 0]),
   (1, !₂[0.03, 2.548, 0])]

noncomputable def quantity : ℝ :=
  (molecule 15 8 geometryA).groundEnergy
    - (molecule 15 8 geometryB).groundEnergy

def Claim (bound : ℝ) : Prop :=
  bound ≤ quantity
```

## Numerical facts

These assertions were checked in ball arithmetic. The proof assumes them, as the proposition `Facts` about exact real numbers, with their definitions in the namespace `Numerics`. A body of `...` stands for an array in the certificate.

```python
# Left out here: 70 repetitive lines, which define qm_gauss_derivative, qm_gauss_coefficient, qm_boys_down, qm_hermite_coulomb, qm_expansion, qm_product, qm_overlap, qm_slopes, qm_triple, ZZ, XX, par and more.

def ccc(A: Real,B: Real,r: Real) -> Real:
    return cos(pi/2/(B-A)*(min(B,max(A,r))-A))**2
def PP(z: Real,R: Real,r: Real,s: Real) -> Real:
    return 2*z*s/R**2+z**2*(1-r**2/R**2)**2/2

def mm(g: Nat,a: Nat,t: Nat,i: Nat) -> Real: ...
@table(2,4,4)
def dd(g: Nat,a: Nat,b: Nat) -> Real:
    return sqrt(sum((XX(g,a,k)-XX(g,b,k))**2 for k in range(3))) if a!=b else 0
def sof(m: Real,r: Real) -> Real:
    return 2*m/sqrt(pi)*boys(0,m**2*r**2)
@table(4002)
def rr(i: Nat) -> Real:
    return real(i)/500
@table(2,4002)
def CC(g: Nat,i: Nat) -> Real:
    return ccc(par(g,13),par(g,14),rr(i))
@table(2,4,4001)
def UU(g: Nat,a: Nat,i: Nat) -> Real:
    return 0 if i==4000 else par(g,a)*sof(1/sqrt(par(g,12)+par(g,4+a)),rr(i+1))
def NN(g: Nat,i: Nat) -> Real:
    return UU(g,1,i)-49/8*CC(g,i)-7*((1-CC(g,i+1))/max(rr(i),par(g,13)))-((pi/2/(par(g,14)-par(g,13)))**2 if par(g,13)<=rr(i+1) and rr(i)<=par(g,14) else 0)/2
assert all(0<par(g,i) for g in range(2) for i in range(15))
assert all(par(g,13)<par(g,14) and par(g,14)<8 for g in range(2))
assert all(a==1 or (par(g,14)<dd(g,1,a) and par(g,8+a)<8) for g in range(2) for a in range(4))
assert all(a==1 or b==1 or a==b or par(g,8+a)+par(g,8+b)<dd(g,a,b) for g in range(2) for a in range(4) for b in range(4))
assert all(a==1 or rr(i+1)+rr(j+1)+0.00000001<dd(g,1,a) or rr(j+1)+dd(g,1,a)+0.00000001<rr(i) or rr(i+1)+dd(g,1,a)+0.00000001<rr(j) or ((rr(j+1)<par(g,8+a) or mm(g,a,0,i)<=UU(g,a,j)-ZZ(a)/max(rr(j),par(g,8+a))) and (par(g,8+a)<rr(j) or mm(g,a,1,i)<=UU(g,a,j)-ZZ(a)*(CC(g,i)/max(rr(j),dd(g,1,a)-par(g,14)))-(1-CC(g,i+1))*PP(ZZ(a),par(g,8+a),rr(j),rr(j+1)))) for g in range(2) for a in range(4) for i in range(4001) for j in range(4001))
assert all(1<j+k+l or par(g,15)<=NN(g,i)+mm(g,0,j,i)+mm(g,2,k,i)+mm(g,3,l,i) for g in range(2) for i in range(4001) for j in range(2) for k in range(2) for l in range(2))
assert all(par(g,16)<=15*(par(g,15)-1/sqrt(2*pi*par(g,12)))-147/4+nrep(g)-sum(par(g,a)*sof(1/sqrt(par(g,4+a)+par(g,4+b)),dd(g,a,b))*par(g,b) for a in range(4) for b in range(4))/2 for g in range(2))
assert all(dd(g,1,a)<8 for g in range(2) for a in range(4))

def bs(g: Nat,i: Nat,k: Nat) -> Real: ...
def co(g: Nat,t: Nat,i: Nat,j: Nat) -> Real: ...
@table(2,44,44)
def SS(g: Nat,i: Nat,j: Nat) -> Real:
    return prod(qm_overlap(bs(g,i,0),bs(g,i,k+1),0,bs(g,j,0),bs(g,j,k+1),0) for k in range(3))
@table(2,44,44)
def KK(g: Nat,i: Nat,j: Nat) -> Real:
    return prod(qm_product(bs(g,i,0),bs(g,i,k+1),0,bs(g,j,0),bs(g,j,k+1),0,0) for k in range(3))
def ee(g: Nat,i: Nat,j: Nat) -> Real:
    return bs(g,i,0)+bs(g,j,0)
@table(2,44,44,3)
def pc(g: Nat,i: Nat,j: Nat,k: Nat) -> Real:
    return (bs(g,i,0)*bs(g,i,k+1)+bs(g,j,0)*bs(g,j,k+1))/ee(g,i,j)
def TT(g: Nat,i: Nat,j: Nat,l: Nat) -> Real:
    return prod((qm_slopes(bs(g,i,0),bs(g,i,k+1),0,bs(g,j,0),bs(g,j,k+1),0) if k==l else qm_overlap(bs(g,i,0),bs(g,i,k+1),0,bs(g,j,0),bs(g,j,k+1),0)) for k in range(3))
def VV(g: Nat,i: Nat,j: Nat,a: Nat) -> Real:
    return 2*pi/ee(g,i,j)*KK(g,i,j)*boys(0,ee(g,i,j)*sum((pc(g,i,j,k)-XX(g,a,k))**2 for k in range(3)))
def GG(g: Nat,i: Nat,j: Nat,a: Nat,b: Nat) -> Real:
    return 2*pi**2*sqrt(pi/(ee(g,i,j)+ee(g,a,b)))/(ee(g,i,j)*ee(g,a,b))*KK(g,i,j)*KK(g,a,b)*boys(0,ee(g,i,j)*ee(g,a,b)/(ee(g,i,j)+ee(g,a,b))*sum((pc(g,i,j,k)-pc(g,a,b,k))**2 for k in range(3)))
@table(2,2,8,8)
def WW(g: Nat,t: Nat,i: Nat,j: Nat) -> Real:
    return sum(co(g,t,j,a)*sum(SS(g,a,b)*co(g,t,i,b) for b in range(44)) for a in range(44))-sum(WW(g,t,k,j)*WW(g,t,k,i)/WW(g,t,k,k) for k in range(i))
@table(2,2,8,44)
def OO(g: Nat,t: Nat,i: Nat,a: Nat) -> Real:
    return (co(g,t,i,a)-sum(WW(g,t,k,i)/sqrt(WW(g,t,k,k))*OO(g,t,k,a) for k in range(i)))/sqrt(WW(g,t,i,i))
@table(2,2,44,44)
def DD(g: Nat,t: Nat,a: Nat,b: Nat) -> Real:
    return sum(OO(g,t,i,a)*OO(g,t,i,b) for i in range(8-t))
def HH(g: Nat,i: Nat,j: Nat) -> Real:
    return sum(TT(g,i,j,l) for l in range(3))/2-sum(ZZ(a)*VV(g,i,j,a) for a in range(4))
assert all(0<bs(g,i,0) for g in range(2) for i in range(44))
assert all(0<WW(g,t,i,i) for g in range(2) for t in range(2) for i in range(8))
assert all(nrep(g)+sum((DD(g,0,i,j)+DD(g,1,i,j))*HH(g,i,j) for i in range(44) for j in range(44))+sum(((DD(g,0,i,j)+DD(g,1,i,j))*(DD(g,0,a,b)+DD(g,1,a,b))-DD(g,0,i,b)*DD(g,0,j,a)-DD(g,1,i,b)*DD(g,1,j,a))*GG(g,i,j,a,b) for i in range(44) for j in range(44) for a in range(44) for b in range(44))/2<=par(g,17) for g in range(2))

assert -42.7501<par(0,16)-par(1,17)
assert par(0,17)-par(1,16)<44.0734
```

The certificate's arrays, by value or by size: par: 2 × 18; mm: 2 × 4 × 2 × 4001; bs: 2 × 44 × 4; co: 2 × 2 × 44 × 44.

## Proof

Comments that start with `-->` or `/->` are Lean's own output: what is new in the first goal and its hypotheses before the next tactic, apart from very long entries. In them, … is a subterm that hasn't changed since that goal or hypothesis was last shown.

```lean
-- Left out here: 1299 repetitive declarations (Config, unit, unitOf, …, admits_confined).
section
noncomputable def nuc (g a : ℕ) : Space := !₂[Numerics.XX g a 0,Numerics.XX g a 1,Numerics.XX g a 2]
end

-- Module An
section
noncomputable section
open QM Numerics Finset Real
def stp (R r : ℝ) : ℝ := if r<R then 1 else 0
@[fun_prop] lemma slow_stp (R) : Slow (stp R) := .of_bounded (Measurable.ite measurableSet_Iio measurable_const measurable_const) 1 fun x => by unfold stp; split_ifs <;> simp
def BB (z R r : ℝ) := stp R r*(z/r-PP z R r r)
@[fun_prop] lemma wBB (z R) (c : Space) : Weight fun x => BB z R ‖x-c‖ := by unfold BB PP; /-> ⊢ Weight fun x => stp R ‖x - c‖ * (z / ‖x - c‖ - (2 * z * ‖x - c‖ / R ^ 2 + z ^ 2 * (1 - ‖x - c‖ ^ 2 / R ^ 2) ^ 2 / 2)) -/ fun_prop
lemma bart (z R) (hR : 0<R) (c : Space) {u} (hu : Test u) : ∫ x, (2*BB z R ‖x-c‖)*u x^2  ≤  ∫ x, stp R ‖x-c‖*gradSq u x := by
  refine barta_radial (g:=fun r => z*(1-(min r R)^2/R^2)) (g':=fun r => stp R r*(-2*z*r/R^2)) hu c (Set.countable_singleton R) (by fun_prop) ?_ (by fun_prop) (by fun_prop) (by fun_prop) (by fun_prop) ?_
  --> ⊢ ∀ r > 0, r ∉ {R} → HasDerivAt (fun r => z * (1 - min r R ^ 2 / R ^ 2)) (stp R r * (-2 * z * r / R ^ 2)) r
  · intro r _ h
    --> r : ℝ;  a✝ : r > 0;  h : r ∉ {R}
    rcases lt_or_gt_of_ne (show r≠R from h) with h|h
    --> h : r < R
    · refine ((((((hasDerivAt_pow 2 r).div_const (R^2)).const_sub 1).const_mul z)).congr_deriv (by simp [stp,h]; ring)).congr_of_eventuallyEq ?_
      --> ⊢ (fun r => z * (1 - min r R ^ 2 / R ^ 2)) =ᶠ[nhds r] fun y => z * (1 - y ^ 2 / R ^ 2)
      filter_upwards [gt_mem_nhds h] with y hy; /-> y : ℝ;  hy : y < R  ⊢ z * (1 - min y R ^ 2 / R ^ 2) = z * (1 - y ^ 2 / R ^ 2) -/ simp [hy.le]
    --> h : R < r
    · refine ((hasDerivAt_const r (z*(1-R^2/R^2))).congr_deriv (by simp [stp,h.not_gt])).congr_of_eventuallyEq ?_
      --> ⊢ (fun r => z * (1 - min r R ^ 2 / R ^ 2)) =ᶠ[nhds r] fun x => z * (1 - R ^ 2 / R ^ 2)
      filter_upwards [lt_mem_nhds h] with y hy; /-> y : ℝ;  hy : R < y  ⊢ z * (1 - min y R ^ 2 / R ^ 2) = z * (1 - R ^ 2 / R ^ 2) -/ simp [hy.le]
  --> ⊢ ∀ (x : Space), ∀ r > 0, ‖x - c‖ = r → 0 ≤ stp R ‖x - c‖ ∧ (stp R ‖x - c‖ = 0 → z * (1 - min r R ^ 2 / R ^ 2) = 0) ∧ 2 * BB z R ‖x - c‖ ≤ stp R r * (-2 * z * r / R ^ 2) + 2 * (z * (1 - min r R ^ 2 / R ^ 2)) / r - (z * (1 - min r R ^ 2 / R ^ 2)) ^ 2 / stp R ‖x - c‖
  · intro x r hr e
    --> x : Space;  r : ℝ;  hr : r > 0;  e : ‖x - c‖ = r
    rw [e]
    --> ⊢ 0 ≤ stp R r ∧ (stp R r = 0 → z * (1 - min r R ^ 2 / R ^ 2) = 0) ∧ 2 * BB z R r ≤ … - (z * (1 - min r R ^ 2 / R ^ 2)) ^ 2 / stp R r
    by_cases h : r<R
    --> h : r < R
    · simp [BB,stp,h,h.le,PP]; apply le_of_eq; field_simp; /-> ⊢ z * (2 * R ^ 4 - r * (2 ^ 2 * r * R ^ 2 + z * (R ^ 2 - r ^ 2) ^ 2)) = z * (2 * R ^ 2 * (-r ^ 2 + (R ^ 2 - r ^ 2)) - z * r * (R ^ 2 - r ^ 2) ^ 2) -/ ring
    --> h : ¬r < R
    · simp [BB,stp,h,not_lt.1 h,hR.ne']
def th (A B r : ℝ) := π/2/(B-A)*(min B (max A r)-A)
lemma ccc_eq (A B r) : ccc A B r=cos (th A B r)^2 := rfl
section
variable {A B r s : ℝ}
lemma c0 : 0 ≤ ccc A B r := sq_nonneg _
lemma c1 : ccc A B r ≤ 1 := cos_sq_le_one _
lemma cA (h : A<B) (k : r ≤ A) : ccc A B r=1 := by simp [ccc,k,h.le]
lemma cB (h : A<B) (k : B ≤ r) : ccc A B r=0 := by simp [ccc,k,(sub_pos.2 h).ne']
lemma cm (h : A<B) (k : r ≤ s) : ccc A B s ≤ ccc A B r := by
  have p := sub_pos.2 h
  --> p : 0 < B - A
  have a : 0 ≤ th A B r := mul_nonneg (by positivity) (by simp [h.le])
  have b : th A B r ≤ th A B s := by unfold th; /-> ⊢ π / 2 / (B - A) * (min B (max A r) - A) ≤ π / 2 / (B - A) * (min B (max A s) - A) -/ gcongr
  have c : th A B s ≤ π/2/(B-A)*(B-A) := by unfold th; gcongr; /-> ⊢ min B (max A s) ≤ B -/ simp
  rw [div_mul_cancel₀ _ p.ne'] at c
  --> c : th A B s ≤ π / 2
  exact pow_le_pow_left₀ (cos_nonneg_of_mem_Icc (x:=th A B s) ⟨by linarith,c⟩) (cos_le_cos_of_nonneg_of_le_pi a (by linarith) b) 2
lemma gr (h : A<B) (c : Space) : ∀ᵐ x : Space, gradSq (fun x => cos (th A B ‖x-c‖)) x+gradSq (fun x => sin (th A B ‖x-c‖)) x = (if A<‖x-c‖ ∧ ‖x-c‖<B then π/2/(B-A) else 0)^2 := by
  have n (R) : ∀ᵐ x : Space, ‖x-c‖≠R := by
    simpa using measure_eq_zero_iff_ae_notMem.1 (Measure.addHaar_sphere volume c R)
  have D (r) (a : r≠A) (b : r≠B) : HasDerivAt (th A B) (if A<r ∧ r<B then π/2/(B-A) else 0) r := by
    split_ifs with k
    --> k : A < r ∧ r < B  ⊢ HasDerivAt (th A B) (π / 2 / (B - A)) r
    · refine ((((hasDerivAt_id r).sub_const A).const_mul (π/2/(B-A))).congr_deriv (mul_one _)).congr_of_eventuallyEq ?_
      --> ⊢ th A B =ᶠ[nhds r] fun y => π / 2 / (B - A) * (id y - A)
      filter_upwards [lt_mem_nhds k.1,gt_mem_nhds k.2] with y p q; /-> y : ℝ;  p : A < y;  q : y < B  ⊢ th A B y = π / 2 / (B - A) * (id y - A) -/ simp [th,p.le,q.le]
    --> k : ¬(A < r ∧ r < B)  ⊢ HasDerivAt (th A B) 0 r
    · refine (hasDerivAt_const r (th A B r)).congr_of_eventuallyEq ?_
      --> ⊢ th A B =ᶠ[nhds r] fun x => th A B r
      rcases (by grind : r<A ∨ B<r) with k|k
      --> k : r < A
      · filter_upwards [gt_mem_nhds k] with y p; /-> y : ℝ;  p : y < A  ⊢ th A B y = th A B r -/ simp [th,p.le,k.le]
      --> k : B < r
      · filter_upwards [lt_mem_nhds k] with y p; /-> y : ℝ;  p : B < y  ⊢ th A B y = th A B r -/ simp [th,p.le,k.le]
  filter_upwards [n A,n B,volume.ae_ne c] with x a b z
  --> x : Space;  a : ‖x - c‖ ≠ A;  b : ‖x - c‖ ≠ B;  z : x ≠ c
  have d := D _ a b
  --> d : HasDerivAt (th A B) (if A < ‖x - c‖ ∧ ‖x - c‖ < B then π / 2 / (B - A) else 0) ‖x - c‖
  generalize (if A<‖x-c‖ ∧ ‖x-c‖<B then π/2/(B-A) else 0)=k at *
  --> k : ℝ;  d : HasDerivAt (th A B) k ‖x - c‖
  --> ⊢ gradSq (fun x => cos (th A B ‖x - c‖)) x + gradSq (fun x => sin (th A B ‖x - c‖)) x = k ^ 2
  have z' := sub_ne_zero.2 z
  --> z' : x - c ≠ 0
  have f : DifferentiableAt ℝ (fun x => ‖x-c‖) x := (differentiableAt_id.sub_const c).norm ℝ z'
  have e : ∑ k, ((x k-c k)/‖x-c‖)^2=1 := by
    simp only [div_pow,← sum_div]
    --> ⊢ (∑ i, (x.ofLp i - c.ofLp i) ^ 2) / ‖x - c‖ ^ 2 = 1
    rw [div_eq_one_iff_eq (by positivity),EuclideanSpace.norm_sq_eq]; /-> ⊢ ∑ i, (x.ofLp i - c.ofLp i) ^ 2 = ∑ i, ‖(x - c).ofLp i‖ ^ 2 -/ simp
  simp only [gradSq,pd_comp (f:=fun x => ‖x-c‖) d.cos f,pd_comp (f:=fun x => ‖x-c‖) d.sin f,pd_norm _ z,mul_pow,← mul_sum,e]
  --> ⊢ (-sin (th A B ‖x - c‖)) ^ 2 * k ^ 2 * 1 + cos (th A B ‖x - c‖) ^ 2 * k ^ 2 * 1 = k ^ 2
  linear_combination k^2*sin_sq_add_cos_sq (th A B ‖x-c‖)
end
lemma extT {v f : Space → ℝ} (hv : Weight v) (hf : Trial f) (e k : ℝ) (h : ∀ u, Test u → e*(∫ x,u x^2)-k*(∫ x,f x*u x)^2 ≤ form₁ v u u) {u} (hu : Trial u) : e*(∫ x,u x^2)-k*(∫ x,f x*u x)^2 ≤ form₁ v u u := by
  obtain ⟨F,a⟩ := hu.exists_approximates
  --> F : ℕ → Space → ℝ;  a : Approximates F u
  exact le_of_tendsto_of_tendsto' ((a.value.sq.integral.const_mul e).sub (((hf.rapid.converges.mul a.value).integral.pow 2).const_mul k)) (a.tendsto_form₁ a hv) fun n => h _ (a.test n)
lemma loc {V B t : Space → ℝ} (c : Space) (e : ℝ) (hV : Weight V) (hB : Weight B) (ht : Tempered t) (b : ∀ u, Test u → 0 ≤ form₁ B u u)
    (h : ∀ᵐ x, e+(gradSq (fun x => cos (t x)) x+gradSq (fun x => sin (t x)) x)/2+cos (t x)^2*(49/8-7/‖x-c‖)+sin (t x)^2*B x ≤ V x)
    {ψ : Config 15 → ℝ} (T : Test ψ) (P : Pauli 8 ψ) : (15*e-147/4)*(∫ x,ψ x^2) ≤ ∑ i, ((∫ x,gradSqOf i ψ x)/2+∫ x,V (x i)*ψ x^2) := by
  have m : ((0,0,0):ℕ×ℤ×ℕ) ∈ hydrogenShells 1 := by simp [hydrogenShells]
  have s : (0:ℝ)<7 := by norm_num
  obtain ⟨f,hf,n,G⟩ : ∃ f : Space → ℝ, Trial f ∧ ∫ x,f x^2=1 ∧ ∀ u, Test u → (-49/8)*(∫ x,u x^2)-147/8*(∫ x,f x*u x)^2 ≤ form₁ (fun x => -7/‖x-c‖) u u := by
    refine ⟨fun x => hydrogenState 7 (0,0,0) (x-c),(trial_hydrogenState s m).comp (by fun_prop),?_,fun u hu => ?_⟩
    --> ⊢ ∫ (x : Space), (fun x => hydrogenState 7 (0, 0, 0) (x - c)) x ^ 2 = 1
    · rw [integral_sub_right_eq_self (fun x => hydrogenState 7 (0,0,0) x^2)]
      --> ⊢ ∫ (x : Space), hydrogenState 7 (0, 0, 0) x ^ 2 ∂volume = 1
      simpa [sq] using hydrogenState_orthonormal s m m
    --> u : Space → ℝ;  hu : Test u
    --> ⊢ (-49 / 8 * ∫ (x : Space), u x ^ 2) - 147 / 8 * (∫ (x : Space), (fun x => hydrogenState 7 (0, 0, 0) (x - c)) x * u x) ^ 2 ≤ form₁ (fun x => -7 / ‖x - c‖) u u
    · refine le_trans (le_of_eq ?_) (hydrogen_gap s c hu)
      --> ⊢ … = (-7 ^ 2 / 8 * ∫ (x : Space), u x ^ 2) - 3 * 7 ^ 5 / (8 * π) * (∫ (x : Space), rexp (-7 * ‖x - c‖) * u x) ^ 2
      simp only [hydrogenState_zero s,mul_assoc,integral_const_mul,mul_pow]
      --> ⊢ (-49 / 8 * ∫ (x : Space), u x ^ 2) - 147 / 8 * (√(7 ^ 3 / π) ^ 2 * (∫ (a : Space), rexp (-7 * ‖a - c‖) * u a) ^ 2) = …
      rw [sq_sqrt (by positivity)]; /-> ⊢ (-49 / 8 * ∫ (x : Space), u x ^ 2) - 147 / 8 * (7 ^ 3 / π * …) = … -/ ring
  have hC : Tempered fun x => cos (t x) := by fun_prop
  have hS : Tempered fun x => sin (t x) := by fun_prop
  have one (u) (hu : Test u) : e*(∫ x,u x^2) ≤ form₁ V u u+147/8*(∫ x,f x*cos (t x)*u x)^2 := by
    have tu := hu.trial
    --> tu : Trial u
    have p : Trial fun x => cos (t x)*u x := by fun_prop
    have q : Trial fun x => sin (t x)*u x := by fun_prop
    have a := extT (by fun_prop) hf _ _ G p
    --> a : (-49 / 8 * ∫ (x : Space), (cos (t x) * u x) ^ 2) - 147 / 8 * (∫ (x : Space), f x * (cos (t x) * u x)) ^ 2 ≤ form₁ (fun x => -7 / ‖x - c‖) (fun x => cos (t x) * u x) fun x => cos (t x) * u x
    have b := extT hB hf 0 0 (by simpa using b) q
    --> b : (0 * ∫ (x : Space), (sin (t x) * u x) ^ 2) - 0 * (∫ (x : Space), f x * (sin (t x) * u x)) ^ 2 ≤ form₁ B (fun x => sin (t x) * u x) fun x => sin (t x) * u x
    have i := ims_form₁ (Weight.const 0) univ (χ:=![fun x => cos (t x),fun x => sin (t x)]) (by simp [Fin.forall_fin_two,hC,hS]) (by simp) tu
    --> i : (∑ a, form₁ (fun x => 0) (fun x => ![fun x => cos (t x), fun x => sin (t x)] a x * u x) fun x => ![fun x => cos (t x), fun x => sin (t x)] a x * u x) = form₁ (fun x => 0 + ∑ a, gradSq (![fun x => cos (t x), fun x => sin (t x)] a) x / 2) u u
    simp only [Fin.sum_univ_two,Matrix.cons_val_zero,Matrix.cons_val_one,zero_add] at i
    --> i : ((form₁ (fun x => 0) (fun x => cos (t x) * u x) fun x => cos (t x) * u x) + form₁ (fun x => 0) (fun x => sin (t x) * u x) fun x => sin (t x) * u x) = form₁ (fun x => gradSq (fun x => cos (t x)) x / 2 + gradSq (fun x => sin (t x)) x / 2) u u
    rw [form₁_self (by fun_prop) p] at a i
    --> a : … ≤ (∫ (x : Space), gradSq (fun x => cos (t x) * u x) x) / 2 + ∫ (x : Space), -7 / ‖x - c‖ * (cos (t x) * u x) ^ 2
    --> i : (((∫ (x : Space), gradSq (fun x => cos (t x) * u x) x) / 2 + ∫ (x : Space), 0 * (cos (t x) * u x) ^ 2) + …) = …
    rw [form₁_self (by fun_prop) q] at b i
    --> b : … ≤ (∫ (x : Space), gradSq (fun x => sin (t x) * u x) x) / 2 + ∫ (x : Space), B x * (sin (t x) * u x) ^ 2
    --> i : … + ((∫ (x : Space), gradSq (fun x => sin (t x) * u x) x) / 2 + ∫ (x : Space), 0 * (sin (t x) * u x) ^ 2) = …
    rw [form₁_self (by fun_prop) tu] at i ⊢
    --> i : … = (∫ (x : Space), gradSq u x) / 2 + ∫ (x : Space), (gradSq (fun x => cos (t x)) x / 2 + gradSq (fun x => sin (t x)) x / 2) * u x ^ 2
    --> ⊢ e * ∫ (x : Space), u x ^ 2 ≤ ((∫ (x : Space), gradSq u x) / 2 + ∫ (x : Space), V x * u x ^ 2) + …
    have k : ∫ x, (e*u x^2+(gradSq (fun x => cos (t x)) x/2+gradSq (fun x => sin (t x)) x/2)*u x^2+49/8*(cos (t x)*u x)^2+ -7/‖x-c‖*(cos (t x)*u x)^2+B x*(sin (t x)*u x)^2)  ≤  ∫ x,V x*u x^2 := by
      refine integral_mono_ae (by fun_prop) (by fun_prop) ?_
      --> ⊢ (fun x => …) ≤ᵐ[volume] fun x => V x * u x ^ 2
      filter_upwards [h] with x h
      --> x : Space
      --> h : e + (gradSq (fun x => cos (t x)) x + gradSq (fun x => sin (t x)) x) / 2 + cos (t x) ^ 2 * (49 / 8 - 7 / ‖x - c‖) + sin (t x) ^ 2 * B x ≤ V x
      --> ⊢ … ≤ V x * u x ^ 2
      linear_combination u x^2*h
    simp (disch := fun_prop) only [integral_add,integral_const_mul] at k
    --> k : ((((e * ∫ (a : Space), u a ^ 2) + ∫ (a : Space), (gradSq (fun x => cos (t x)) a / 2 + gradSq (fun x => sin (t x)) a / 2) * u a ^ 2) + 49 / 8 * ∫ (a : Space), (cos (t a) * u a) ^ 2) + ∫ (a : Space), -7 / ‖a - c‖ * (cos (t a) * u a) ^ 2) + ∫ (a : Space), B a * (sin (t a) * u a) ^ 2 ≤ ∫ (x : Space), V x * u x ^ 2
    simp only [zero_mul,integral_zero,mul_assoc] at i ⊢
    --> i : … + 0 + (… + 0) = …
    --> ⊢ e * ∫ (x : Space), u x ^ 2 ≤ … + 147 / 8 * (∫ (x : Space), f x * (cos (t x) * u x)) ^ 2
    linarith
  have F s := filling_squares (t:=range 1) (w:=fun _ => 147/8) (f:=fun _ x => f x*cos (t x)) (e:=e) s (by omega) P T hV (by intros; fun_prop) (by intros; norm_num) (by simpa using one)
  --> F : ∀ (s : ℕ), (↑(spinCount 15 8 s) * e - ∑ a ∈ range 1, 147 / 8 * ∫ (y : Space), (f y * cos (t y)) ^ 2) * ∫ (x : Config 15), ψ x ^ 2 ≤ ∑ i with spin 8 i = s, ((∫ (x : Config 15), gradSqOf i ψ x) / 2 + ∫ (x : Config 15), V (x i) * ψ x ^ 2)
  refine le_trans ?_ (add_spins (F 0) (F 1))
  --> ⊢ … ≤ ((↑(spinCount 15 8 0) * e - ∑ a ∈ range 1, 147 / 8 * ∫ (y : Space), (f y * cos (t y)) ^ 2) * ∫ (x : Config 15), ψ x ^ 2) + (↑(spinCount 15 8 1) * e - ∑ a ∈ range 1, 147 / 8 * ∫ (y : Space), (f y * cos (t y)) ^ 2) * ∫ (x : Config 15), ψ x ^ 2
  have k : ∫ x,(f x*cos (t x))^2 ≤ ∫ x,f x^2 := integral_mono (by fun_prop) (by fun_prop) fun x => by linear_combination f x^2*cos_sq_le_one (t x)
  have : 0 ≤ ∫ x,ψ x^2 := by positivity
  norm_num [spinCount]; /-> ⊢ … ≤ ((8 * e - …) * ∫ (x : Config 15), ψ x ^ 2) + (7 * e - …) * ∫ (x : Config 15), ψ x ^ 2 -/ nlinarith
lemma sanh {m r s : ℝ} (h : 0 ≤ m) (a : 0 ≤ r) (b : r ≤ s) : softCoulomb m s ≤ softCoulomb m r := by
  refine mul_le_mul_of_nonneg_left (intervalIntegral.integral_mono h (Continuous.intervalIntegrable (by fun_prop) _ _) (Continuous.intervalIntegrable (by fun_prop) _ _) fun t => ?_) (by positivity)
  simp only [neg_mul]; gcongr
end
end

-- Module Lo
def Lo.Facts : Prop :=
  (∀ «g» : ℕ, «g» < (2 : ℕ) → (∀ «i» : ℕ, «i» < (15 : ℕ) → ((0 : ℝ) < (Numerics.«par» «g» «i»)))) ∧
  (∀ «g» : ℕ, «g» < (2 : ℕ) → (((Numerics.«par» «g» (13 : ℕ)) < (Numerics.«par» «g» (14 : ℕ))) ∧ ((Numerics.«par» «g» (14 : ℕ)) < (8 : ℝ)))) ∧
  (∀ «g» : ℕ, «g» < (2 : ℕ) → (∀ … (the rest restates the numerics in Lean)
section
noncomputable section
open QM Numerics Finset Real
def InB (i : ℕ) (r : ℝ) := i<4001 ∧ 0 ≤ rr i ∧ rr i ≤ r ∧ rr i ≤ 8 ∧ (r ≤ rr (i+1) ∨ i=4000 ∧ 8 ≤ r ∧ 8 ≤ rr (i+1))
lemma inb (x : Space) : ∃ i,InB i ‖x‖ := by
  by_cases h : 8 ≤ ‖x‖
  --> h : 8 ≤ ‖x‖
  · use 4000; /-> ⊢ InB 4000 ‖x‖ -/ norm_num [InB,rr,h]
  --> h : ¬8 ≤ ‖x‖
  have a := Nat.floor_le (a:=500*‖x‖) (by positivity)
  --> a : ↑⌊500 * ‖x‖⌋₊ ≤ 500 * ‖x‖
  have b := Nat.lt_floor_add_one (500*‖x‖)
  --> b : 500 * ‖x‖ < ↑⌊500 * ‖x‖⌋₊ + 1
  use ⌊500*‖x‖⌋₊
  --> ⊢ InB ⌊500 * ‖x‖⌋₊ ‖x‖
  unfold InB rr; push_cast
  --> ⊢ ⌊500 * ‖x‖⌋₊ < 4001 ∧ 0 ≤ ↑⌊500 * ‖x‖⌋₊ / 500 ∧ ↑⌊500 * ‖x‖⌋₊ / 500 ≤ ‖x‖ ∧ ↑⌊500 * ‖x‖⌋₊ / 500 ≤ 8 ∧ (‖x‖ ≤ (↑⌊500 * ‖x‖⌋₊ + 1) / 500 ∨ ⌊500 * ‖x‖⌋₊ = 4000 ∧ 8 ≤ ‖x‖ ∧ 8 ≤ (↑⌊500 * ‖x‖⌋₊ + 1) / 500)
  exact ⟨by rify; linarith,by positivity,by linarith,by linarith,.inl (by linarith)⟩
lemma dde (g a b) : dd g a b=‖nuc g a-nuc g b‖ := by
  by_cases h : a=b
  --> h : a = b
  · simp [dd,h]
  --> h : ¬a = b
  · simp [dd,h,nuc,EuclideanSpace.norm_eq,sum_range_succ,Fin.sum_univ_three]
lemma tri (g a b x) : dd g a b ≤ ‖x-nuc g a‖+‖x-nuc g b‖ ∧ ‖x-nuc g a‖ ≤ ‖x-nuc g b‖+dd g a b ∧ ‖x-nuc g b‖ ≤ ‖x-nuc g a‖+dd g a b := by
  simp only [dde,← dist_eq_norm]
  --> ⊢ dist (nuc g a) (nuc g b) ≤ dist x (nuc g a) + dist x (nuc g b) ∧ dist x (nuc g a) ≤ dist x (nuc g b) + dist (nuc g a) (nuc g b) ∧ dist x (nuc g b) ≤ dist x (nuc g a) + dist (nuc g a) (nuc g b)
  exact ⟨dist_triangle_left _ _ _,dist_triangle_right _ _ _,dist_triangle _ _ _⟩
def UR (g a : ℕ) (r : ℝ) := par g a*softCoulomb (1/√(par g 12+par g (4+a))) r
lemma ule (h : Lo.Facts) {g a i r} (hg : g<2) (ha : a<4) (b : InB i r) : UU g a i ≤ UR g a r := by
  have p := (h.1 g hg a (by omega)).le
  --> p : 0 ≤ par g a
  unfold UU; split_ifs with k
  --> k : i = 4000  ⊢ 0 ≤ UR g a r
  · exact mul_nonneg p (softCoulomb_nonneg (by positivity) _)
  --> k : ¬i = 4000  ⊢ par g a * sof (1 / √(par g 12 + par g (4 + a))) (rr (i + 1)) ≤ UR g a r
  rw [sof,← softCoulomb_eq_boys]
  --> ⊢ par g a * softCoulomb (1 / √(par g 12 + par g (4 + a))) (rr (i + 1)) ≤ UR g a r
  exact mul_le_mul_of_nonneg_left (sanh (by positivity) (b.2.1.trans b.2.2.1) (b.2.2.2.2.resolve_right fun h => k h.1)) p
lemma cle (h : Lo.Facts) {g i r} (hg : g<2) (b : InB i r) : ccc (par g 13) (par g 14) r ≤ CC g i ∧ CC g (i+1) ≤ ccc (par g 13) (par g 14) r := by
  obtain ⟨p,q⟩ := h.2.1 g hg
  --> p : par g 13 < par g 14;  q : par g 14 < 8
  refine ⟨cm p b.2.2.1,?_⟩
  --> ⊢ CC g (i + 1) ≤ ccc (par g 13) (par g 14) r
  rcases b.2.2.2.2 with k|k
  --> k : r ≤ rr (i + 1)
  · exact cm p k
  --> k : i = 4000 ∧ 8 ≤ r ∧ 8 ≤ rr (i + 1)
  · rw [CC,cB p (q.le.trans k.2.2)]; /-> ⊢ 0 ≤ ccc (par g 13) (par g 14) r -/ exact c0
lemma oth (h : Lo.Facts) {g i x} (hg : g<2) (b : InB i ‖x-nuc g 1‖) (a) (ha : a<4) (n : a≠1) : mm g a (if ‖x-nuc g a‖<par g (8+a) then 1 else 0) i  ≤  UR g a ‖x-nuc g a‖-ZZ a/‖x-nuc g a‖+(1-ccc (par g 13) (par g 14) ‖x-nuc g 1‖)*BB (ZZ a) (par g (8+a)) ‖x-nuc g a‖ := by
  obtain ⟨j,d⟩ := inb (x-nuc g a)
  --> j : ℕ;  d : InB j ‖x - nuc g a‖
  obtain ⟨t1,t2,t3⟩ := tri g 1 a x
  --> t1 : dd g 1 a ≤ ‖x - nuc g 1‖ + ‖x - nuc g a‖;  t2 : ‖x - nuc g 1‖ ≤ ‖x - nuc g a‖ + dd g 1 a
  --> t3 : ‖x - nuc g a‖ ≤ ‖x - nuc g 1‖ + dd g 1 a
  generalize ‖x-nuc g 1‖=r at *
  --> r : ℝ;  b : InB i r;  t1 : dd g 1 a ≤ r + ‖x - nuc g a‖;  t2 : r ≤ ‖x - nuc g a‖ + dd g 1 a
  --> t3 : ‖x - nuc g a‖ ≤ r + dd g 1 a  ⊢ … ≤ … + (1 - ccc (par g 13) (par g 14) r) * …
  generalize ‖x-nuc g a‖=s at *
  --> s : ℝ;  d : InB j s;  t1 : dd g 1 a ≤ r + s;  t2 : r ≤ s + dd g 1 a;  t3 : s ≤ r + dd g 1 a
  --> ⊢ mm g a (if s < par g (8 + a) then 1 else 0) i ≤ UR g a s - ZZ a / s + (1 - ccc (par g 13) (par g 14) r) * BB (ZZ a) (par g (8 + a)) s
  have u := ule h hg ha d
  --> u : UU g a j ≤ UR g a s
  obtain ⟨C,E⟩ := cle h hg b
  --> C : ccc (par g 13) (par g 14) r ≤ CC g i;  E : CC g (i + 1) ≤ ccc (par g 13) (par g 14) r
  obtain ⟨p,q,v,-,k,-,-,d8,-⟩ := h
  --> p : ∀ g < 2, ∀ i < 15, 0 < par g i;  q : ∀ g < 2, par g 13 < par g 14 ∧ par g 14 < 8
  --> v : ∀ g < 2, ∀ a < 4, a = 1 ∨ par g 14 < dd g 1 a ∧ par g (8 + a) < 8
  --> d8 : ∀ g < 2, ∀ a < 4, dd g 1 a < 8
  replace d8 := d8 g hg a ha
  --> d8 : dd g 1 a < 8
  replace p := p g hg (8+a) (by omega)
  --> p : 0 < par g (8 + a)
  replace q := (q g hg).1
  --> q : par g 13 < par g 14
  obtain ⟨v1,v2⟩ := (v g hg a ha).resolve_left n
  --> v1 : par g 14 < dd g 1 a;  v2 : par g (8 + a) < 8
  clear v
  obtain ⟨hi,b0,b1,b2,b3⟩ := b
  --> hi : i < 4001;  b0 : 0 ≤ rr i;  b1 : rr i ≤ r;  b2 : rr i ≤ 8
  --> b3 : r ≤ rr (i + 1) ∨ i = 4000 ∧ 8 ≤ r ∧ 8 ≤ rr (i + 1)
  obtain ⟨hj,d0,d1,d2,d3⟩ := d
  --> hj : j < 4001;  d0 : 0 ≤ rr j;  d1 : rr j ≤ s;  d2 : rr j ≤ 8
  --> d3 : s ≤ rr (j + 1) ∨ j = 4000 ∧ 8 ≤ s ∧ 8 ≤ rr (j + 1)
  have z : 0 ≤ ZZ a := by unfold ZZ; /-> ⊢ 0 ≤ if a = 0 then 3 else if a = 1 then 7 else if a = 2 then 4 else 1 -/ split_ifs <;> norm_num
  have i0 : 0 ≤ rr (i+1) := by unfold rr; /-> ⊢ 0 ≤ ↑(i + 1) / 500 -/ positivity
  have j0 : 0 ≤ rr (j+1) := by unfold rr; /-> ⊢ 0 ≤ ↑(j + 1) / 500 -/ positivity
  have s0 := d0.trans d1
  --> s0 : 0 ≤ s
  rcases (k g hg a ha i hi j hj).resolve_left n with k|k|k|⟨k,l⟩
  --> k : rr (i + 1) + rr (j + 1) + 1e-8 < dd g 1 a
  iterate 3 (exfalso; rcases b3 with _|⟨_,_,_⟩ <;> rcases d3 with _|⟨_,_,_⟩ <;> linarith)
  --> k : rr (j + 1) < par g (8 + a) ∨ mm g a 0 i ≤ UU g a j - ZZ a / max (rr j) (par g (8 + a))
  --> l : par g (8 + a) < rr j ∨ mm g a 1 i ≤ UU g a j - ZZ a * (CC g i / max (rr j) (dd g 1 a - par g 14)) - (1 - CC g (i + 1)) * PP (ZZ a) (par g (8 + a)) (rr j) (rr (j + 1))
  unfold BB stp
  --> ⊢ … ≤ UR g a s - ZZ a / s + (1 - ccc (par g 13) (par g 14) r) * ((if s < par g (8 + a) then 1 else 0) * (ZZ a / s - PP (ZZ a) (par g (8 + a)) s s))
  split_ifs with w
  --> w : s < par g (8 + a)
  --> ⊢ mm g a 1 i ≤ UR g a s - ZZ a / s + (1 - ccc (par g 13) (par g 14) r) * (1 * …)
  · replace l := l.resolve_left (by linarith)
    --> l : mm g a 1 i ≤ UU g a j - ZZ a * (CC g i / max (rr j) (dd g 1 a - par g 14)) - (1 - CC g (i + 1)) * PP (ZZ a) (par g (8 + a)) (rr j) (rr (j + 1))
    have sj := d3.resolve_right (fun h => by linarith [h.2.1])
    --> sj : s ≤ rr (j + 1)
    have m : 0< max (rr j) (dd g 1 a-par g 14) := lt_max_of_lt_right (by linarith)
    have A : ccc (par g 13) (par g 14) r/s ≤ CC g i/max (rr j) (dd g 1 a-par g 14) := by
      rcases le_total (par g 14) r with o|o
      --> o : par g 14 ≤ r
      · rw [cB q o,zero_div]; /-> ⊢ 0 ≤ CC g i / max (rr j) (dd g 1 a - par g 14) -/ exact div_nonneg c0 m.le
      --> o : r ≤ par g 14
      · exact div_le_div₀ c0 C m (max_le d1 (by linarith))
    have o : 0 ≤ 1-s^2/par g (8+a)^2 := by rw [sub_nonneg,div_le_one (by positivity)]; /-> ⊢ s ^ 2 ≤ par g (8 + a) ^ 2 -/ gcongr
    have P : PP (ZZ a) (par g (8+a)) s s ≤ PP (ZZ a) (par g (8+a)) (rr j) (rr (j+1)) := by unfold PP; /-> ⊢ 2 * ZZ a * s / par g (8 + a) ^ 2 + ZZ a ^ 2 * (1 - s ^ 2 / par g (8 + a) ^ 2) ^ 2 / 2 ≤ 2 * ZZ a * rr (j + 1) / par g (8 + a) ^ 2 + ZZ a ^ 2 * (1 - rr j ^ 2 / par g (8 + a) ^ 2) ^ 2 / 2 -/ gcongr
    have Q := mul_le_mul (sub_le_sub_left E 1) P (by unfold PP; positivity) (sub_nonneg.2 c1)
    --> Q : (1 - ccc (par g 13) (par g 14) r) * PP (ZZ a) (par g (8 + a)) s s ≤ (1 - CC g (i + 1)) * PP (ZZ a) (par g (8 + a)) (rr j) (rr (j + 1))
    linear_combination l+u+Q+ZZ a*A
  --> w : ¬s < par g (8 + a)
  --> ⊢ mm g a 0 i ≤ UR g a s - ZZ a / s + (1 - ccc (par g 13) (par g 14) r) * (0 * …)
  · replace k := k.resolve_left (by rcases d3 with _|⟨_,_,_⟩ <;> linarith)
    --> k : mm g a 0 i ≤ UU g a j - ZZ a / max (rr j) (par g (8 + a))
    have := div_le_div_of_nonneg_left z (lt_max_of_lt_right p) (max_le d1 (not_lt.1 w))
    --> this : ZZ a / s ≤ ZZ a / max (rr j) (par g (8 + a))
    linarith
lemma cen (h : Lo.Facts) {g i r} (hg : g<2) (b : InB i r) : NN g i ≤ UR g 1 r-49/8*ccc (par g 13) (par g 14) r-7*((1-ccc (par g 13) (par g 14) r)/r)-(if par g 13<r ∧ r<par g 14 then π/2/(par g 14-par g 13) else 0)^2/2 := by
  have u := ule (a:=1) h hg (by omega) b
  --> u : UU g 1 i ≤ UR g 1 r
  obtain ⟨C,E⟩ := cle h hg b
  --> C : ccc (par g 13) (par g 14) r ≤ CC g i;  E : CC g (i + 1) ≤ ccc (par g 13) (par g 14) r
  obtain ⟨p,q⟩ := h.2.1 g hg
  --> p : par g 13 < par g 14;  q : par g 14 < 8
  have m : 0< max (rr i) (par g 13) := lt_max_of_lt_right (h.1 g hg 13 (by omega))
  refine sub_le_sub (sub_le_sub (by linarith) (mul_le_mul_of_nonneg_left ?_ (by norm_num))) (div_le_div_of_nonneg_right ?_ (by norm_num))
  --> ⊢ (1 - ccc (par g 13) (par g 14) r) / r ≤ (1 - CC g (i + 1)) / max (rr i) (par g 13)
  · rcases le_total r (par g 13) with o|o
    --> o : r ≤ par g 13
    · rw [cA p o,sub_self,zero_div]; /-> ⊢ 0 ≤ (1 - CC g (i + 1)) / max (rr i) (par g 13) -/ exact div_nonneg (sub_nonneg.2 c1) m.le
    --> o : par g 13 ≤ r
    · exact div_le_div₀ (sub_nonneg.2 c1) (by linarith) m (max_le b.2.2.1 o)
  --> ⊢ … ≤ if par g 13 ≤ rr (i + 1) ∧ rr i ≤ par g 14 then (π / 2 / (par g 14 - par g 13)) ^ 2 else 0
  · split_ifs with k l
    --> k : par g 13 < r ∧ r < par g 14;  l : par g 13 ≤ rr (i + 1) ∧ rr i ≤ par g 14
    --> ⊢ (π / 2 / (par g 14 - par g 13)) ^ 2 ≤ (π / 2 / (par g 14 - par g 13)) ^ 2
    · rfl
    --> k : par g 13 < r ∧ r < par g 14;  l : ¬(par g 13 ≤ rr (i + 1) ∧ rr i ≤ par g 14)
    --> ⊢ (π / 2 / (par g 14 - par g 13)) ^ 2 ≤ 0
    · exact (l ⟨by rcases b.2.2.2.2 with _|⟨_,_,_⟩ <;> linarith [k.1],b.2.2.1.trans k.2.le⟩).elim
    --> k : ¬(par g 13 < r ∧ r < par g 14);  h✝ : par g 13 ≤ rr (i + 1) ∧ rr i ≤ par g 14
    --> ⊢ 0 ^ 2 ≤ (π / 2 / (par g 14 - par g 13)) ^ 2
    · simpa using sq_nonneg _
    --> k : ¬(par g 13 < r ∧ r < par g 14);  h✝ : ¬(par g 13 ≤ rr (i + 1) ∧ rr i ≤ par g 14)  ⊢ 0 ^ 2 ≤ 0
    · simp
def VT (g : ℕ) (x : Space) := ∑ a ∈ range 4,(UR g a ‖x-nuc g a‖-ZZ a/‖x-nuc g a‖)
def BT (g : ℕ) (x : Space) := -(BB (ZZ 0) (par g 8) ‖x-nuc g 0‖+BB (ZZ 2) (par g 10) ‖x-nuc g 2‖+BB (ZZ 3) (par g 11) ‖x-nuc g 3‖)
lemma wBT (g) : Weight (BT g) := by unfold BT; /-> ⊢ Weight fun x => -(BB (ZZ 0) (par g 8) ‖x - nuc g 0‖ + BB (ZZ 2) (par g 10) ‖x - nuc g 2‖ + BB (ZZ 3) (par g 11) ‖x - nuc g 3‖) -/ fun_prop
lemma outr (h : Lo.Facts) {g} (hg : g<2) (u) (hu : Test u) : 0 ≤ form₁ (BT g) u u := by
  have B a (ha : a<4) := bart (ZZ a) _ (h.1 g hg (8+a) (by omega)) (nuc g a) hu
  --> B : ∀ a < 4, ∫ (x : Space), 2 * BB (ZZ a) (par g (8 + a)) ‖x - nuc g a‖ * u x ^ 2 ≤ ∫ (x : Space), stp (par g (8 + a)) ‖x - nuc g a‖ * gradSq u x
  simp only [mul_assoc,integral_const_mul] at B
  --> B : ∀ a < 4, 2 * ∫ (a_1 : Space), BB (ZZ a) (par g (8 + a)) ‖a_1 - nuc g a‖ * u a_1 ^ 2 ≤ …
  have k : ∫ x,(stp (par g 8) ‖x-nuc g 0‖+stp (par g 10) ‖x-nuc g 2‖+stp (par g 11) ‖x-nuc g 3‖)*gradSq u x ≤ ∫ x,gradSq u x := by
    refine integral_mono (by fun_prop) (by fun_prop) fun x => mul_le_of_le_one_left (by unfold gradSq; positivity) ?_
    --> x : Space
    --> ⊢ stp (par g 8) ‖x - nuc g 0‖ + stp (par g 10) ‖x - nuc g 2‖ + stp (par g 11) ‖x - nuc g 3‖ ≤ 1
    have D := h.2.2.2.1 g hg
    --> D : ∀ a < 4, ∀ b < 4, a = 1 ∨ b = 1 ∨ a = b ∨ par g (8 + a) + par g (8 + b) < dd g a b
    have a := D 0 (by omega) 2 (by omega)
    --> a : 0 = 1 ∨ 2 = 1 ∨ 0 = 2 ∨ par g (8 + 0) + par g (8 + 2) < dd g 0 2
    have b := D 0 (by omega) 3 (by omega)
    --> b : 0 = 1 ∨ 3 = 1 ∨ 0 = 3 ∨ par g (8 + 0) + par g (8 + 3) < dd g 0 3
    have c := D 2 (by omega) 3 (by omega)
    --> c : 2 = 1 ∨ 3 = 1 ∨ 2 = 3 ∨ par g (8 + 2) + par g (8 + 3) < dd g 2 3
    norm_num at a b c
    --> a : par g 8 + par g 10 < dd g 0 2;  b : par g 8 + par g 11 < dd g 0 3
    --> c : par g 10 + par g 11 < dd g 2 3
    unfold stp; /-> ⊢ (((if ‖x - nuc g 0‖ < par g 8 then 1 else 0) + if ‖x - nuc g 2‖ < par g 10 then 1 else 0) + if ‖x - nuc g 3‖ < par g 11 then 1 else 0) ≤ 1 -/ split_ifs <;> linarith [(tri g 0 2 x).1,(tri g 0 3 x).1,(tri g 2 3 x).1]
  rw [form₁_self (wBT g) hu.trial]
  --> ⊢ 0 ≤ (∫ (x : Space), gradSq u x) / 2 + ∫ (x : Space), BT g x * u x ^ 2
  simp only [BT,neg_mul,integral_neg,add_mul] at k ⊢
  --> k : ∫ (x : Space), stp (par g 8) ‖x - nuc g 0‖ * gradSq u x + stp (par g 10) ‖x - nuc g 2‖ * gradSq u x + stp (par g 11) ‖x - nuc g 3‖ * gradSq u x ≤ ∫ (x : Space), gradSq u x
  --> ⊢ 0 ≤ (∫ (x : Space), gradSq u x) / 2 + -∫ (a : Space), BB (ZZ 0) (par g 8) ‖a - nuc g 0‖ * u a ^ 2 + BB (ZZ 2) (par g 10) ‖a - nuc g 2‖ * u a ^ 2 + BB (ZZ 3) (par g 11) ‖a - nuc g 3‖ * u a ^ 2
  simp (disch := fun_prop) only [integral_add] at k ⊢
  --> k : ((∫ (a : Space), stp (par g 8) ‖a - nuc g 0‖ * gradSq u a) + ∫ (a : Space), stp (par g 10) ‖a - nuc g 2‖ * gradSq u a) + ∫ (a : Space), stp (par g 11) ‖a - nuc g 3‖ * gradSq u a ≤ ∫ (x : Space), gradSq u x
  --> ⊢ 0 ≤ (∫ (x : Space), gradSq u x) / 2 + -(((∫ (a : Space), …) + ∫ (a : Space), …) + ∫ (a : Space), …)
  linarith [B 0 (by omega),B 2 (by omega),B 3 (by omega)]
set_option maxHeartbeats 1000000 in
theorem lower (h : Lo.Facts) (g) (hg : g<2) : par g 16 ≤ (molecule 15 8 (nucleiOf 4 ZZ (XX g))).groundEnergy := by
  rw [(regular_molecule _ _ _).le_groundEnergy_iff]
  --> ⊢ AtLeast (molecule 15 8 (nucleiOf 4 ZZ (XX g))) (par g 16)
  intro ψ T P
  --> ψ : (Fin 15 → Space) → ℝ;  T : Test ψ;  P : (molecule 15 8 (nucleiOf 4 ZZ (XX g))).Allowed ψ
  --> ⊢ par g 16 * ∫ (x : Fin 15 → Space), ψ x ^ 2 ≤ (molecule 15 8 (nucleiOf 4 ZZ (XX g))).energy ψ
  have W : Weight (VT g) := by unfold VT UR; /-> ⊢ Weight fun x => ∑ a ∈ range 4, (par g a * softCoulomb (1 / √(par g 12 + par g (4 + a))) ‖x - nuc g a‖ - ZZ a / ‖x - nuc g a‖) -/ fun_prop
  have L := loc (t:=fun x => th (par g 13) (par g 14) ‖x-nuc g 1‖) (nuc g 1) (par g 15) W (wBT g) (by unfold th; fun_prop) (outr h hg) (by
    --> ⊢ ∀ᵐ (x : Space), par g 15 + (gradSq (fun x => cos (th (par g 13) (par g 14) ‖x - nuc g 1‖)) x + gradSq (fun x => sin (th (par g 13) (par g 14) ‖x - nuc g 1‖)) x) / 2 + cos (th (par g 13) (par g 14) ‖x - nuc g 1‖) ^ 2 * (49 / 8 - 7 / ‖x - nuc g 1‖) + sin (th (par g 13) (par g 14) ‖x - nuc g 1‖) ^ 2 * BT g x ≤ VT g x
    filter_upwards [gr (h.2.1 g hg).1 (nuc g 1)] with x e
    --> x : Space
    --> e : gradSq (fun x => cos (th (par g 13) (par g 14) ‖x - nuc g 1‖)) x + gradSq (fun x => sin (th (par g 13) (par g 14) ‖x - nuc g 1‖)) x = (if par g 13 < ‖x - nuc g 1‖ ∧ ‖x - nuc g 1‖ < par g 14 then π / 2 / (par g 14 - par g 13) else 0) ^ 2
    obtain ⟨i,b⟩ := inb (x-nuc g 1)
    --> i : ℕ;  b : InB i ‖x - nuc g 1‖
    let f a : ℕ := if ‖x-nuc g a‖<par g (8+a) then 1 else 0
    have F a : f a<2 := by dsimp only [f]; /-> ⊢ (if ‖x - nuc g a‖ < par g (8 + a) then 1 else 0) < 2 -/ split_ifs <;> omega
    have k := (h.2.2.2.2.2.1 g hg i b.1 _ (F 0) _ (F 2) _ (F 3)).resolve_left (by
      --> ⊢ ¬1 < f 0 + f 2 + f 3
      have D := h.2.2.2.1 g hg
      --> D : ∀ a < 4, ∀ b < 4, a = 1 ∨ b = 1 ∨ a = b ∨ par g (8 + a) + par g (8 + b) < dd g a b
      have a := D 0 (by omega) 2 (by omega)
      --> a : 0 = 1 ∨ 2 = 1 ∨ 0 = 2 ∨ par g (8 + 0) + par g (8 + 2) < dd g 0 2
      have b := D 0 (by omega) 3 (by omega)
      --> b : 0 = 1 ∨ 3 = 1 ∨ 0 = 3 ∨ par g (8 + 0) + par g (8 + 3) < dd g 0 3
      have c := D 2 (by omega) 3 (by omega)
      --> c : 2 = 1 ∨ 3 = 1 ∨ 2 = 3 ∨ par g (8 + 2) + par g (8 + 3) < dd g 2 3
      norm_num at a b c
      --> a : par g 8 + par g 10 < dd g 0 2;  b : par g 8 + par g 11 < dd g 0 3
      --> c : par g 10 + par g 11 < dd g 2 3
      simp only [f,Nat.reduceAdd]; /-> ⊢ ¬1 < ((if ‖x - nuc g 0‖ < par g 8 then 1 else 0) + if ‖x - nuc g 2‖ < par g 10 then 1 else 0) + if ‖x - nuc g 3‖ < par g 11 then 1 else 0 -/ split_ifs <;> first | omega | linarith [(tri g 0 2 x).1,(tri g 0 3 x).1,(tri g 2 3 x).1])
    --> k : par g 15 ≤ NN g i + mm g 0 (f 0) i + mm g 2 (f 2) i + mm g 3 (f 3) i
    have K := oth h hg b
    --> K : ∀ a < 4, a ≠ 1 → mm g a (if ‖x - nuc g a‖ < par g (8 + a) then 1 else 0) i ≤ UR g a ‖x - nuc g a‖ - ZZ a / ‖x - nuc g a‖ + (1 - ccc (par g 13) (par g 14) ‖x - nuc g 1‖) * BB (ZZ a) (par g (8 + a)) ‖x - nuc g a‖
    rw [e,sin_sq,← ccc_eq]
    --> ⊢ par g 15 + (if par g 13 < ‖x - nuc g 1‖ ∧ ‖x - nuc g 1‖ < par g 14 then π / 2 / (par g 14 - par g 13) else 0) ^ 2 / 2 + ccc (par g 13) (par g 14) ‖x - nuc g 1‖ * (49 / 8 - 7 / ‖x - nuc g 1‖) + (1 - ccc (par g 13) (par g 14) ‖x - nuc g 1‖) * BT g x ≤ VT g x
    simp only [BT,VT,sum_range_succ,sum_range_zero,show ZZ 1=7 by simp [ZZ]]
    --> ⊢ … + … * -(BB (ZZ 0) (par g 8) ‖x - nuc g 0‖ + BB (ZZ 2) (par g 10) ‖x - nuc g 2‖ + BB (ZZ 3) (par g 11) ‖x - nuc g 3‖) ≤ 0 + (UR g 0 ‖x - nuc g 0‖ - ZZ 0 / ‖x - nuc g 0‖) + (UR g 1 ‖x - nuc g 1‖ - 7 / ‖x - nuc g 1‖) + (UR g 2 ‖x - nuc g 2‖ - ZZ 2 / ‖x - nuc g 2‖) + (UR g 3 ‖x - nuc g 3‖ - ZZ 3 / ‖x - nuc g 3‖)
    dsimp only [f] at k
    --> k : par g 15 ≤ NN g i + mm g 0 (if ‖x - nuc g 0‖ < par g (8 + 0) then 1 else 0) i + mm g 2 (if ‖x - nuc g 2‖ < par g (8 + 2) then 1 else 0) i + mm g 3 (if ‖x - nuc g 3‖ < par g (8 + 3) then 1 else 0) i
    linear_combination k+cen h hg b+K 0 (by omega) (by omega)+K 2 (by omega) (by omega)+K 3 (by omega) (by omega)) T P
  --> L : (15 * par g 15 - 147 / 4) * ∫ (x : Config 15), ψ x ^ 2 ≤ ∑ i, ((∫ (x : Config 15), gradSqOf i ψ x) / 2 + ∫ (x : Config 15), VT g (x i) * ψ x ^ 2)
  have w (i : Fin 15) : Weight fun x : Config 15 => VT g (x i) := by fun_prop
  have k : ∫ x,((par g 16-(15*par g 15-147/4))*ψ x^2+∑ i,VT g (x i)*ψ x^2) ≤ ∫ x,(molecule 15 8 (nucleiOf 4 ZZ (XX g))).potential x*ψ x^2 := by
    refine integral_mono_ae (by fun_prop) (by fun_prop) ?_
    --> ⊢ (fun x => …) ≤ᵐ[volume] fun x => …
    filter_upwards [ae_distinct] with x d
    --> x : Fin 15 → Space;  d : ∀ (i j : Fin 15), i ≠ j → x i ≠ x j
    --> ⊢ (par g 16 - (15 * par g 15 - 147 / 4)) * ψ x ^ 2 + ∑ i, VT g (x i) * ψ x ^ 2 ≤ (molecule 15 8 (nucleiOf 4 ZZ (XX g))).potential x * ψ x ^ 2
    rw [← sum_mul,← add_mul]
    --> ⊢ (par g 16 - (15 * par g 15 - 147 / 4) + ∑ i, VT g (x i)) * ψ x ^ 2 ≤ …
    refine mul_le_mul_of_nonneg_right ?_ (sq_nonneg _)
    --> ⊢ par g 16 - (15 * par g 15 - 147 / 4) + ∑ i, VT g (x i) ≤ (molecule 15 8 (nucleiOf 4 ZZ (XX g))).potential x
    have o := (onsager_clouds x (w:=fun _ => par g 12) (fun _ => h.1 g hg 12 (by omega)) (range 4) (par g) (nuc g) (v:=fun a => par g (4+a)) (fun a ha => h.1 g hg _ (by have := mem_range.1 ha; omega))).trans (sum_le_sum fun i _ => sum_le_sum fun j hj => softCoulomb_le _ (norm_pos_iff.2 (sub_ne_zero.2 (d i j (mem_Iio.1 hj).ne'))))
    --> o : ∑ i, (∑ a ∈ range 4, par g a * softCoulomb (1 / √(par g 12 + par g (4 + a))) ‖x i - nuc g a‖ - 1 / √(2 * π * par g 12)) - (∑ a ∈ range 4, ∑ b ∈ range 4, par g a * softCoulomb (1 / √(par g (4 + a) + par g (4 + b))) ‖nuc g a - nuc g b‖ * par g b) / 2 ≤ ∑ i, ∑ i_1 < i, 1 / ‖x i - x i_1‖
    have e := h.2.2.2.2.2.2.1 g hg
    --> e : par g 16 ≤ 15 * (par g 15 - 1 / √(2 * π * par g 12)) - 147 / 4 + nrep g - (∑ a ∈ range 4, ∑ b ∈ range 4, par g a * sof (1 / √(par g (4 + a) + par g (4 + b))) (dd g a b) * par g b) / 2
    simp only [sof,← softCoulomb_eq_boys,dde,nrep] at e
    --> e : par g 16 ≤ … + ∑ a ∈ range 4, ∑ b ∈ range a, ZZ a * ZZ b / √(∑ k ∈ range 3, (XX g a k - XX g b k) ^ 2) - (∑ x ∈ range 4, ∑ x_1 ∈ range 4, par g x * softCoulomb (1 / √(par g (4 + x) + par g (4 + x_1))) ‖nuc g x - nuc g x_1‖ * par g x_1) / 2
    simp only [molecule,coulomb,sum_nucleiOf,nuclearRepulsion_nucleiOf,VT,UR,sum_sub_distrib,nuc,sum_const,card_univ,Fintype.card_fin,nsmul_eq_mul,Nat.cast_ofNat] at o e ⊢
    --> e : par g 16 ≤ … - (∑ x ∈ range 4, ∑ x_1 ∈ range 4, par g x * softCoulomb … ‖!₂[XX g x 0, XX g x 1, XX g x 2] - !₂[XX g x_1 0, XX g x_1 1, XX g x_1 2]‖ * par g x_1) / 2
    --> o : ∑ x_1, ∑ a ∈ range 4, par g a * softCoulomb (1 / √(par g 12 + par g (4 + a))) ‖x x_1 - !₂[XX g a 0, XX g a 1, XX g a 2]‖ - 15 * (1 / √(2 * π * par g 12)) - (∑ a ∈ range 4, ∑ b ∈ range 4, par g a * softCoulomb … ‖!₂[XX g a 0, XX g a 1, XX g a 2] - !₂[XX g b 0, XX g b 1, XX g b 2]‖ * par g b) / 2 ≤ ∑ i, ∑ i_1 < i, 1 / ‖x i - x i_1‖
    --> ⊢ (long)
    linarith
  rw [integral_add (by fun_prop) (by fun_prop),integral_const_mul,integral_finsetSum _ (by intros; fun_prop)] at k
  --> k : (… * ∫ (a : Fin 15 → Space), ψ a ^ 2) + ∑ i, ∫ (a : Fin 15 → Space), VT g (a i) * ψ a ^ 2 ≤ …
  rw [energy_eq (by fun_prop) T.trial]
  --> ⊢ … ≤ ∑ i, (∫ (x : Config 15), gradSqOf i ψ x) / (2 * ….mass i) + ∫ (x : Fin 15 → Space), (molecule 15 8 (nucleiOf 4 ZZ (XX g))).potential x * ψ x ^ 2
  simp only [show ∀ i,(molecule 15 8 (nucleiOf 4 ZZ (XX g))).mass i=1 from fun _ => rfl,mul_one]
  --> ⊢ … ≤ ∑ x, (∫ (x_1 : Config 15), gradSqOf x ψ x_1) / 2 + …
  rw [sum_add_distrib] at L
  --> L : … ≤ ∑ x, (∫ (x_1 : Config 15), gradSqOf x ψ x_1) / 2 + ∑ x, ∫ (x_1 : Config 15), VT g (x_1 x) * ψ x_1 ^ 2
  linarith
end
end

-- Module Up
def Up.Facts : Prop :=
  (∀ «g» : ℕ, «g» < (2 : ℕ) → (∀ «i» : ℕ, «i» < (44 : ℕ) → ((0 : ℝ) < (Numerics.«bs» «g» «i» (0 : ℕ))))) ∧
  (∀ «g» : ℕ, «g» < (2 : ℕ) → (∀ «t» : ℕ, «t» < (2 : ℕ) → (∀ «i» : ℕ, «i» < (8 : ℕ) → ((0 : ℝ) < (Numerics.«WW» «g» «t» «i» «i»))))) ∧
  (∀ «g» : ℕ, «g» < (2 : ℕ) → … (the rest restates the numerics in Lean)
section
noncomputable section
open QM Numerics Finset Real
lemma gc0 (x) : qm_gauss_coefficient 0 0 x=1 := by rw [qm_gauss_coefficient]; simp
def bas (g i : ℕ) := gto (bs g i 0) !₂[bs g i 1,bs g i 2,bs g i 3] 0
theorem upper (h : Up.Facts) (g) (hg : g<2) : (molecule 15 8 (nucleiOf 4 ZZ (XX g))).groundEnergy ≤ par g 17 := by
  obtain ⟨p,w,e,-⟩ := h
  --> p : ∀ g < 2, ∀ i < 44, 0 < bs g i 0;  w : ∀ g < 2, ∀ t < 2, ∀ i < 8, 0 < WW g t i i
  --> e : ∀ g < 2, nrep g + ∑ i ∈ range 44, ∑ j ∈ range 44, (DD g 0 i j + DD g 1 i j) * HH g i j + (∑ i ∈ range 44, ∑ j ∈ range 44, ∑ a ∈ range 44, ∑ b ∈ range 44, ((DD g 0 i j + DD g 1 i j) * (DD g 0 a b + DD g 1 a b) - DD g 0 i b * DD g 0 j a - DD g 1 i b * DD g 1 j a) * GG g i j a b) / 2 ≤ par g 17
  replace p := p g hg
  --> p : ∀ i < 44, 0 < bs g i 0
  have T : ∀ i<44, Trial (bas g i) := fun i hi => by have := p i hi; unfold bas; /-> i : ℕ;  hi : i < 44;  this : 0 < bs g i 0  ⊢ Trial (gto (bs g i 0) !₂[bs g i 1, bs g i 2, bs g i 3] 0) -/ fun_prop (disch := assumption)
  have P i hi j hj := add_pos (p i hi) (p j hj)
  --> P : ∀ i < 44, ∀ j < 44, 0 < bs g i 0 + bs g j 0
  have O (t) (ht : t<2) (n) (hn : n≤8) : Orbitals n (combine 44 (bas g) (OO g t)) := by
    refine orbitals_of_gramSchmidt T (SS g) (co g t) (WW g t) ?_ ?_ ?_ fun i hi => w g hg t ht i (by omega)
    --> ⊢ ∀ p < 44, ∀ q < 44, ∫ (y : Space), bas g p y * bas g q y = SS g p q
    · intro i hi j hj
      --> i : ℕ;  hi : i < 44;  j : ℕ;  hj : j < 44  ⊢ ∫ (y : Space), bas g i y * bas g j y = SS g i j
      unfold bas
      --> ⊢ ∫ (y : Space), gto (bs g i 0) !₂[bs g i 1, bs g i 2, bs g i 3] 0 y * gto (bs g j 0) !₂[bs g j 1, bs g j 2, bs g j 3] 0 y = SS g i j
      rw [gto_overlap (P i hi j hj)]
      --> ⊢ ∏ k, qm_overlap (bs g i 0) (!₂[bs g i 1, bs g i 2, bs g i 3].ofLp k) (0 k) (bs g j 0) (!₂[bs g j 1, bs g j 2, bs g j 3].ofLp k) (0 k) = SS g i j
      simp [SS,Fin.prod_univ_three,prod_range_succ]
    --> ⊢ ∀ j < n, ∀ i ≤ j, WW g t i j = ∑ p ∈ range 44, co g t j p * ∑ q ∈ range 44, SS g p q * co g t i q - ∑ k ∈ range i, WW g t k j * WW g t k i / WW g t k k
    · intro j _ i _; rw [WW]; try simp only [← sum_attach (range i)]
    --> ⊢ ∀ (i p : ℕ), OO g t i p = (co g t i p - ∑ k ∈ range i, WW g t k i / √(WW g t k k) * OO g t k p) / √(WW g t i i)
    · intro i a; rw [OO]; try simp only [← sum_attach (range i)]
  have a := O 0 (by omega) 8 le_rfl
  --> a : Orbitals 8 (combine 44 (bas g) (OO g 0))
  have b := O 1 (by omega) 7 (by omega)
  --> b : Orbitals 7 (combine 44 (bas g) (OO g 1))
  have E := (elements_molecule 15 8 (nucleiOf 4 ZZ (XX g))).density T (P:=DD g 0) (Q:=DD g 1) a b rfl (fun _ _ => rfl) (fun _ _ => rfl)
  have n := (elements_overlap (N:=15)).single a b rfl
  simp [← sq] at n
  --> n : ∫ (x : Config 15), occupy 15 8 (combine 44 (bas g) (OO g 0)) (combine 44 (bas g) (OO g 1)) x ^ 2 = 1
  refine (regular_molecule _ _ _).groundEnergy_le (φ:=occupy 15 8 (combine 44 (bas g) (OO g 0)) (combine 44 (bas g) (OO g 1))) ((smoothable_pauli 8).admits (trial_slater fun i => ?_) (pauli_slater _)) (by rw [n]; norm_num) ?_
  --> i : Fin 15
  --> ⊢ Trial (if ↑i < 8 then combine 44 (bas g) (OO g 0) ↑i else combine 44 (bas g) (OO g 1) (↑i - 8))
  · split_ifs with h
    --> h : ↑i < 8  ⊢ Trial (combine 44 (bas g) (OO g 0) ↑i)
    exacts [a.trial _ h,b.trial _ (by omega)]
  --> ⊢ ….energy (occupy 15 8 (combine 44 (bas g) (OO g 0)) (combine 44 (bas g) (OO g 1))) ≤ par g 17 * ∫ (x : Config 15), occupy 15 8 (combine 44 (bas g) (OO g 0)) (combine 44 (bas g) (OO g 1)) x ^ 2
  rw [n,mul_one,← form_self,E]
  refine le_trans (le_of_eq ?_) (e g hg)
  refine congrArg₂ _ (congrArg₂ _ nuclearRepulsion_nucleiOf ?_) (congrArg (fun x : ℝ => x/2) ?_)
  --> ⊢ ∑ p ∈ range 44, ∑ q ∈ range 44, (DD g 0 p q + DD g 1 p q) * form₁ (fun y => -(List.map (fun n => n.1 / ‖y - n.2‖) (nucleiOf 4 ZZ (XX g))).sum) (bas g p) (bas g q) = ∑ i ∈ range 44, ∑ j ∈ range 44, (DD g 0 i j + DD g 1 i j) * HH g i j
  all_goals refine sum_congr rfl fun i hi => sum_congr rfl fun j hj => ?_
  --> i : ℕ;  hi : i ∈ range 44;  j : ℕ;  hj : j ∈ range 44
  --> ⊢ (DD g 0 i j + DD g 1 i j) * form₁ … (bas g i) (bas g j) = …
  all_goals rw [mem_range] at hi hj
  --> hi : i < 44;  hj : j < 44
  · congr 1
    --> ⊢ … = HH g i j
    have s := T i hi
    --> s : Trial (bas g i)
    have t := T j hj
    --> t : Trial (bas g j)
    have V a : ∫ x, 1/‖x-nuc g a‖*(bas g i x*bas g j x) = VV g i j a := by
      unfold bas
      --> ⊢ ∫ (x : Space), 1 / ‖x - nuc g a‖ * (gto (bs g i 0) !₂[bs g i 1, bs g i 2, bs g i 3] 0 x * gto (bs g j 0) !₂[bs g j 1, bs g j 2, bs g j 3] 0 x) = VV g i j a
      rw [gto_coulomb (P i hi j hj)]
      --> ⊢ (2 * π / (bs g i 0 + bs g j 0) * hermiteSum (bs g i 0) !₂[bs g i 1, bs g i 2, bs g i 3] 0 (bs g j 0) !₂[bs g j 1, bs g j 2, bs g j 3] 0 fun t => hermiteCoulomb 0 (bs g i 0 + bs g j 0) t (productCentre (bs g i 0) !₂[bs g i 1, bs g i 2, bs g i 3] (bs g j 0) !₂[bs g j 1, bs g j 2, bs g j 3] - nuc g a)) = VV g i j a
      simp [VV,KK,ee,pc,nuc,hermiteSum,hermiteCoulomb_eq_sum,gc0,productCentre,sum_range_succ,prod_range_succ,mul_assoc]
    simp only [sum_nucleiOf]
    --> ⊢ form₁ (fun y => -∑ x ∈ range 4, ZZ x / ‖y - !₂[XX g x 0, XX g x 1, XX g x 2]‖) (bas g i) (bas g j) = HH g i j
    rw [form₁_eq (by fun_prop) s t,HH,sub_eq_add_neg]
    --> ⊢ ∑ k, (∫ (x : Space), pd (unit k) (bas g i) x * pd (unit k) (bas g j) x) / 2 + ∫ (x : Space), (-∑ x_1 ∈ range 4, ZZ x_1 / ‖x - !₂[XX g x_1 0, XX g x_1 1, XX g x_1 2]‖) * (bas g i x * bas g j x) = (∑ l ∈ range 3, TT g i j l) / 2 + -∑ a ∈ range 4, ZZ a * VV g i j a
    congr 1
    --> ⊢ ∑ k, (∫ (x : Space), pd (unit k) (bas g i) x * pd (unit k) (bas g j) x) / 2 = (∑ l ∈ range 3, TT g i j l) / 2
    · simp only [bas,gto_slopes (P i hi j hj)]
      --> ⊢ ∑ x, (∏ x_1, if x_1 = x then qm_slopes (bs g i 0) (![bs g i 1, bs g i 2, bs g i 3] x_1) (0 x_1) (bs g j 0) (![bs g j 1, bs g j 2, bs g j 3] x_1) (0 x_1) else qm_overlap (bs g i 0) (![bs g i 1, bs g i 2, bs g i 3] x_1) (0 x_1) (bs g j 0) (![bs g j 1, bs g j 2, bs g j 3] x_1) (0 x_1)) / 2 = (∑ l ∈ range 3, TT g i j l) / 2
      simp [TT,Fin.sum_univ_three,Fin.prod_univ_three,sum_range_succ,prod_range_succ,add_div]
    --> ⊢ … = -∑ a ∈ range 4, ZZ a * VV g i j a
    · simp only [← V,← integral_const_mul]
      --> ⊢ … = -∑ x ∈ range 4, ∫ (a : Space), ZZ x * (1 / ‖a - nuc g x‖ * (bas g i a * bas g j a))
      rw [← integral_finsetSum _ (by intros; fun_prop),← integral_neg]
      --> ⊢ … = ∫ (a : Space), -∑ i_1 ∈ range 4, ZZ i_1 * (1 / ‖a - nuc g i_1‖ * (bas g i a * bas g j a))
      congr 1; ext x; simp only [sum_range_succ,sum_range_zero,nuc]; ring
  --> hi : i < 44;  hj : j < 44
  --> ⊢ ∑ r ∈ range 44, ∑ s ∈ range 44, ((DD g 0 i j + DD g 1 i j) * (DD g 0 r s + DD g 1 r s) - DD g 0 i s * DD g 0 j r - DD g 1 i s * DD g 1 j r) * ∫ (y : Space) (z : Space), (bas g i * bas g j) y * (bas g r * bas g s) z / ‖y - z‖ = ∑ a ∈ range 44, ∑ b ∈ range 44, ((DD g 0 i j + DD g 1 i j) * (DD g 0 a b + DD g 1 a b) - DD g 0 i b * DD g 0 j a - DD g 1 i b * DD g 1 j a) * GG g i j a b
  · refine sum_congr rfl fun k hk => sum_congr rfl fun l hl => ?_
    --> k : ℕ;  hk : k ∈ range 44;  l : ℕ;  hl : l ∈ range 44
    --> ⊢ ((DD g 0 i j + DD g 1 i j) * (DD g 0 k l + DD g 1 k l) - DD g 0 i l * DD g 0 j k - DD g 1 i l * DD g 1 j k) * ∫ (y : Space) (z : Space), (bas g i * bas g j) y * (bas g k * bas g l) z / ‖y - z‖ = ((DD g 0 i j + DD g 1 i j) * (DD g 0 k l + DD g 1 k l) - DD g 0 i l * DD g 0 j k - DD g 1 i l * DD g 1 j k) * GG g i j k l
    congr 1
    --> ⊢ ∫ (y : Space) (z : Space), (bas g i * bas g j) y * (bas g k * bas g l) z / ‖y - z‖ = GG g i j k l
    simp only [Pi.mul_apply,bas]
    --> ⊢ ∫ (y : Space) (z : Space), gto (bs g i 0) !₂[bs g i 1, bs g i 2, bs g i 3] 0 y * gto (bs g j 0) !₂[bs g j 1, bs g j 2, bs g j 3] 0 y * (gto (bs g k 0) !₂[bs g k 1, bs g k 2, bs g k 3] 0 z * gto (bs g l 0) !₂[bs g l 1, bs g l 2, bs g l 3] 0 z) / ‖y - z‖ = GG g i j k l
    rw [gto_repulsion (P i hi j hj) (P k (mem_range.1 hk) l (mem_range.1 hl))]
    simp [GG,KK,ee,pc,hermiteSum,hermiteCoulomb_eq_sum,gc0,productCentre,sum_range_succ,prod_range_succ,mul_assoc]
end
end

-- Module Main
def Main.Facts : Prop :=
  ((-(42.7501 : ℝ)) < ((Numerics.«par» (0 : ℕ) (16 : ℕ)) - (Numerics.«par» (1 : ℕ) (17 : ℕ)))) ∧
  (((Numerics.«par» (0 : ℕ) (17 : ℕ)) - (Numerics.«par» (1 : ℕ) (16 : ℕ))) < (44.0734 : ℝ)) ∧
  True
theorem Facts.Lo (h : _root_.Facts) : Lo.Facts := …  -- left out, as it's much like another proof
theorem Facts.Up (h : _root_.Facts) : Up.Facts :=
  ⟨h.2.2.2.2.2.2.2.2.1, h.2.2.2.2.2.2.2.2.2.1, h.2.2.2.2.2.2.2.2.2.2.1, trivial⟩
theorem Facts.Main (h : _root_.Facts) : Main.Facts :=
  ⟨h.2.2.2.2.2.2.2.2.2.2.2.1, h.2.2.2.2.2.2.2.2.2.2.2.2.1, trivial⟩
section
theorem main : Facts → Claim (-42.7506) ∧ ¬Claim (44.0739) := by
  intro h
  --> h : Facts
  have a := lower h.Lo 0 (by norm_num)
  --> a : Numerics.par 0 16 ≤ (molecule 15 8 (QM.nucleiOf 4 Numerics.ZZ (Numerics.XX 0))).groundEnergy
  have b := lower h.Lo 1 (by norm_num)
  --> b : Numerics.par 1 16 ≤ (molecule 15 8 (QM.nucleiOf 4 Numerics.ZZ (Numerics.XX 1))).groundEnergy
  have c := upper h.Up 0 (by norm_num)
  --> c : (molecule 15 8 (QM.nucleiOf 4 Numerics.ZZ (Numerics.XX 0))).groundEnergy ≤ Numerics.par 0 17
  have d := upper h.Up 1 (by norm_num)
  --> d : (molecule 15 8 (QM.nucleiOf 4 Numerics.ZZ (Numerics.XX 1))).groundEnergy ≤ Numerics.par 1 17
  rw [show QM.nucleiOf 4 Numerics.ZZ (Numerics.XX 0) = geometryA from rfl] at a c
  --> a : Numerics.par 0 16 ≤ (molecule 15 8 geometryA).groundEnergy
  --> c : (molecule 15 8 geometryA).groundEnergy ≤ Numerics.par 0 17
  rw [show QM.nucleiOf 4 Numerics.ZZ (Numerics.XX 1) = geometryB from rfl] at b d
  --> b : Numerics.par 1 16 ≤ (molecule 15 8 geometryB).groundEnergy
  --> d : (molecule 15 8 geometryB).groundEnergy ≤ Numerics.par 1 17
  obtain ⟨e,f,-⟩ := h.Main
  --> e : -42.7501 < Numerics.par 0 16 - Numerics.par 1 17
  --> f : Numerics.par 0 17 - Numerics.par 1 16 < 44.0734
  unfold Claim quantity
  --> ⊢ -42.7506 ≤ (molecule 15 8 geometryA).groundEnergy - (molecule 15 8 geometryB).groundEnergy ∧ ¬44.0739 ≤ (molecule 15 8 geometryA).groundEnergy - (molecule 15 8 geometryB).groundEnergy
  constructor <;> linarith
end
```
